# Be₂Li₃H₂: electron repulsion: bounds proved in Lean

## Problem

I want rigorous lower and upper bounds on the electrons' repulsion energy in the ground state of the cluster Be₂Li₃H₂. That is the mean of 1/rᵢⱼ summed over the pairs of electrons, in hartree. The Hamiltonian is the nonrelativistic Coulomb one, with fixed point nuclei, whose positions the Lean file below gives in bohr. If the lowest level is degenerate, I want the least value over its real wave functions.

## Result

The exact value is between 4.743 and 77.9642. The bounds differ by 94% of the upper one.

## The claim in Lean 4

```lean
import Mathlib

open MeasureTheory

abbrev Space := EuclideanSpace ℝ (Fin 3)

/-- `N` quantum particles: their masses, their potential energy, and a condition on their wave function. -/
structure Particles (N : ℕ) where
  mass : Fin N → ℝ
  potential : (Fin N → Space) → ℝ
  Allowed : ((Fin N → Space) → ℝ) → Prop

def Particles.IsState {N : ℕ} (S : Particles N) (ψ : (Fin N → Space) → ℝ) : Prop :=
  ContDiff ℝ (⊤ : ℕ∞) ψ ∧ HasCompactSupport ψ ∧ S.Allowed ψ ∧ ∫ x, ψ x ^ 2 = 1

noncomputable def kinetic {N : ℕ} (mass : Fin N → ℝ) (ψ : (Fin N → Space) → ℝ)
    (x : Fin N → Space) : ℝ :=
  ∑ i, ∑ k, fderiv ℝ ψ x (Pi.single i (EuclideanSpace.single k 1)) ^ 2 / (2 * mass i)

noncomputable def Particles.energy {N : ℕ} (S : Particles N) (ψ : (Fin N → Space) → ℝ) : ℝ :=
  ∫ x, (kinetic S.mass ψ x + S.potential x * ψ x ^ 2)

noncomputable def Particles.groundEnergy {N : ℕ} (S : Particles N) : ℝ :=
  sInf (S.energy '' {ψ | S.IsState ψ})

/-- The Pauli principle for electrons, of which the first `up` have spin up and the rest spin down. -/
def Pauli {N : ℕ} (up : ℕ) (ψ : (Fin N → Space) → ℝ) : Prop :=
  ∀ i j : Fin N, i ≠ j → (i.val < up ↔ j.val < up) → ∀ x, ψ (x ∘ Equiv.swap i j) = -ψ x

/-- The Coulomb energy of electrons at `x`, among nuclei given as (charge, position). -/
noncomputable def coulomb {N : ℕ} (nuclei : List (ℝ × Space)) (x : Fin N → Space) : ℝ :=
  ∑ i, ((∑ j ∈ Finset.Iio i, 1 / ‖x i - x j‖) - (nuclei.map fun n => n.1 / ‖x i - n.2‖).sum)

/-- The Coulomb repulsion of the nuclei, with each pair counted once. -/
noncomputable def nuclearRepulsion : List (ℝ × Space) → ℝ
  | [] => 0
  | n :: rest => (rest.map fun m => n.1 * m.1 / ‖n.2 - m.2‖).sum + nuclearRepulsion rest

/-- `N` electrons, `up` of them with spin up, among fixed nuclei. -/
noncomputable def molecule (N up : ℕ) (nuclei : List (ℝ × Space)) : Particles N where
  mass _ := 1
  potential x := coulomb nuclei x + nuclearRepulsion nuclei
  Allowed := Pauli up

/-- The same particles, with a further condition on their wave function. -/
def Particles.restrict {N : ℕ} (S : Particles N) (P : ((Fin N → Space) → ℝ) → Prop) : Particles N :=
  { S with Allowed := fun ψ => S.Allowed ψ ∧ P ψ }

/-- The same particles, with `V` added to their potential energy. -/
def Particles.perturb {N : ℕ} (S : Particles N) (V : (Fin N → Space) → ℝ) : Particles N :=
  { S with potential := fun x => S.potential x + V x }

/-- The energy levels, by the min-max principle. They are counted from 0, with multiplicity. -/
noncomputable def Particles.level {N : ℕ} (S : Particles N) (k : ℕ) : ℝ :=
  sInf {E | ∃ ψ : Fin (k + 1) → (Fin N → Space) → ℝ, ∀ c : Fin (k + 1) → ℝ, ∑ a, c a ^ 2 = 1 →
    S.IsState (∑ a, c a • ψ a) ∧ S.energy (∑ a, c a • ψ a) ≤ E}

noncomputable def mean {N : ℕ} (f ψ : (Fin N → Space) → ℝ) : ℝ :=
  ∫ x, f x * ψ x ^ 2

/-- The value of `A` in the ground state, or its least value if there are several: the lower limit of
`A ψ` as the energy of `ψ` tends to the lowest. -/
noncomputable def Particles.groundValue {N : ℕ} (S : Particles N) (A : ((Fin N → Space) → ℝ) → ℝ) : ℝ :=
  sSup {a | ∃ ε > 0, ∀ ψ, S.IsState ψ → S.energy ψ ≤ S.groundEnergy + ε → a ≤ A ψ}

/-- The sum of `g` of the distance over the pairs of electrons, with each pair counted once. -/
noncomputable def pairSum {N : ℕ} (g : ℝ → ℝ) (x : Fin N → Space) : ℝ :=
  ∑ i, ∑ j ∈ Finset.Iio i, g ‖x i - x j‖

noncomputable def nuclei : List (ℝ × Space) :=
  [(4, !₂[-1.761, -1.282, -1.934]), (4, !₂[-1.761, -1.282, 1.934]), (3, !₂[2.909, 0.175, 2.345]),
   (3, !₂[-2.876, 2.616, 0]), (3, !₂[2.909, 0.175, -2.345]), (1, !₂[0.135, 1.107, 0]),
   (1, !₂[5.128, 0.256, 0])]

noncomputable def quantity : ℝ :=
  (molecule 19 10 nuclei).groundValue (mean (pairSum fun r => 1 / r))

def Claim (bound : ℝ) : Prop :=
  bound ≤ quantity
```

## Numerical facts

These assertions were checked in ball arithmetic. The proof assumes them, as the proposition `Facts` about exact real numbers, with their definitions in the namespace `Numerics`. A body of `...` stands for an array in the certificate.

```python
# Left out here: 66 repetitive lines, which define qm_gauss_derivative, qm_gauss_coefficient, qm_boys_down, qm_hermite_coulomb, qm_expansion, qm_product, qm_overlap, qm_slopes, qm_triple, ZZ, XX, ex and more.

def CC(m:Nat,i:Nat,p:Nat)->Real: ...
def aa(m:Nat,i:Nat)->Real: ...
def tt(m:Nat,i:Nat)->Real: ...
def ss(m:Nat,i:Nat)->Real: ...
def zz(m:Nat,i:Nat)->Real: return ZZ(i)/tt(m,i)
def KK(m:Nat,i:Nat)->Real: return zz(m,i)**2*(4-3*ss(m,i))/8+3*aa(m,i)
def ww(m:Nat,i:Nat)->Real: return tt(m,i)*(ss(m,i)*(3*zz(m,i)**5/(8*pi)))
def mom(n:Nat,z:Real)->Real: return 4*pi*(factorial(n+2)/z**(n+3))
def nb(a:Real,z:Real)->Real: return mom(0,2*z)-2*a*mom(2,2*z)+2*a**2*mom(4,2*z)
def cost(m:Nat)->Real: return sum(ww(m,i)*nb(aa(m,i),zz(m,i)) for i in range(7))
def gg(a:Real,x:Real)->Real: return exp(-a*x**2)
def ff(x:Real)->Real: return 1/(2.673+max(2.673,x))
def ee(m:Nat)->Real: return 6.755 if m==0 else 0.002
def AA(m:Nat)->Real: return real(0) if m==0 else 41.6988
def ds(i:Nat,x:Real,y:Real,z:Real)->Real: return sqrt((x-XX(i,0))**2+(y-XX(i,1))**2+(z-XX(i,2))**2)
def rb(m:Nat,i:Nat,a:Real,b:Real)->Real: return ZZ(i)*(2*aa(m,i)*b if a<0.2 else (1-gg(aa(m,i),b)**2)/a)+tt(m,i)*(gg(aa(m,i),a)**2*KK(m,i)-gg(aa(m,i),b)**2*(2*aa(m,i)**2*a**2))
def tb(m:Nat,a:Real,b:Real)->Real: return ee(m)+AA(m)*(1.437*ff(a+b)-ff(a-b)**2/2)
def rc(m:Nat,i:Nat,a:Real,b:Real)->Real: return rb(m,i,max(0,a-b),a+b)
def leaf(m:Nat,x:Real,y:Real,z:Real,b:Real)->Real: return max(sum(tt(m,i)*gg(aa(m,i),max(0,ds(i,x,y,z)-b))**2 for i in range(7))-1,sum(rc(m,i,ds(i,x,y,z),b) for i in range(7))-tb(m,sqrt((x+0.386)**2+(y+0.405)**2+z**2),b))
def sh(k:Nat,x:Real,b:Real)->Real: return x-b/2 if k==0 else x+b/2
def tree(n:Nat,m:Nat,x:Real,y:Real,z:Real,b:Real)->Nat: return 1 if n==0 else 0 if leaf(m,x,y,z,1.7321*b)<0 else sum(tree(n-1,m,sh(k//4,x,b),sh(k//2%2,y,b),sh(k%2,z,b),b/2) for k in range(8))
assert all(0<aa(m,i) and 0<tt(m,i) and 0<=ss(m,i) and ss(m,i)<=1 and 0<ZZ(i) and 0<=KK(m,i) and KK(m,i)<=2*aa(m,i)**2*10000**2 and ds(i,0,0,0)<=10 for m in range(2) for i in range(7))
assert all(tree(40,m,0,0,0,16000)==0 and sum(tt(m,i)*gg(aa(m,i),10000)**2 for i in range(7))<=1 and sum(ZZ(i)/10000 for i in range(7))<=ee(m) for m in range(2))
def ov(p:Nat,q:Nat,k:Nat)->Real: return qm_overlap(ex(p),ce(p,k),0,ex(q),ce(q,k),0)
@table(59,59)
def SS(p:Nat,q:Nat)->Real: return prod(ov(p,q,k) for k in range(3))
@table(59,59,3)
def pr(p:Nat,q:Nat,k:Nat)->Real: return qm_product(ex(p),ce(p,k),0,ex(q),ce(q,k),0,0)
@table(59,59,3)
def pc(p:Nat,q:Nat,k:Nat)->Real: return (ex(p)*ce(p,k)+ex(q)*ce(q,k))/(ex(p)+ex(q))
def hs(p:Nat,q:Nat,x:Real)->Real: return pr(p,q,0)*(pr(p,q,1)*(pr(p,q,2)*x))
def bo(a:Real,x:Real,y:Real,z:Real)->Real: return boys(0,a*(x**2+y**2+z**2))
def nu(p:Nat,q:Nat,i:Nat)->Real: return 2*pi/(ex(p)+ex(q))*hs(p,q,bo(ex(p)+ex(q),pc(p,q,0)-XX(i,0),pc(p,q,1)-XX(i,1),pc(p,q,2)-XX(i,2)))
def ki(p:Nat,q:Nat,k:Nat)->Real: return prod(qm_slopes(ex(p),ce(p,j),0,ex(q),ce(q,j),0) if j==k else ov(p,q,j) for j in range(3))
def er(p:Nat,q:Nat,r:Nat,s:Nat,a:Real,b:Real)->Real: return 2*pi**2*sqrt(pi/(a+b))/(a*b)*hs(p,q,hs(r,s,bo(a*b/(a+b),pc(p,q,0)-pc(r,s,0),pc(p,q,1)-pc(r,s,1),pc(p,q,2)-pc(r,s,2))))
@table(10,10)
def W0(i:Nat,j:Nat)->Real: return sum(CC(0,j,p)*sum(SS(p,q)*CC(0,i,q) for q in range(59)) for p in range(59))-sum(W0(k,j)*W0(k,i)/W0(k,k) for k in range(i))
@table(10,59)
def U0(i:Nat,p:Nat)->Real: return (CC(0,i,p)-sum(W0(k,i)/sqrt(W0(k,k))*U0(k,p) for k in range(i)))/sqrt(W0(i,i))
@table(59,59)
def P0(p:Nat,q:Nat)->Real: return sum(U0(i,p)*U0(i,q) for i in range(10))
@table(10,10)
def W1(i:Nat,j:Nat)->Real: return sum(CC(1,j,p)*sum(SS(p,q)*CC(1,i,q) for q in range(59)) for p in range(59))-sum(W1(k,j)*W1(k,i)/W1(k,k) for k in range(i))
@table(10,59)
def U1(i:Nat,p:Nat)->Real: return (CC(1,i,p)-sum(W1(k,i)/sqrt(W1(k,k))*U1(k,p) for k in range(i)))/sqrt(W1(i,i))
@table(59,59)
def P1(p:Nat,q:Nat)->Real: return sum(U1(i,p)*U1(i,q) for i in range(9))
def hh(p:Nat,q:Nat)->Real: return sum(ki(p,q,k) for k in range(3))/2-sum(ZZ(i)*nu(p,q,i) for i in range(7))
E1=sum((P0(p,q)+P1(p,q))*hh(p,q) for p in range(59) for q in range(59))
E2=sum(((P0(p,q)+P1(p,q))*(P0(r,s)+P1(r,s))-P0(p,s)*P0(q,r)-P1(p,s)*P1(q,r))*er(p,q,r,s,ex(p)+ex(q),ex(r)+ex(s)) for p in range(59) for q in range(59) for r in range(59) for s in range(59))
assert all(0<ex(p) for p in range(59))
assert all(0<W0(i,i) and 0<W1(i,i) for i in range(10))
assert show(E1+E2/2)< -83.4543 and show(cost(0))<=16.53672 and show(cost(1))<=4.05335
```

## Proof

Comments that start with `-->` or `/->` are Lean's own output: what is new in the first goal and its hypotheses before the next tactic, apart from very long entries. In them, … is a subterm that hasn't changed since that goal or hypothesis was last shown.

```lean
-- Left out here: 1339 repetitive declarations (Config, unit, unitOf, …, Facts).
section
noncomputable def RR (i:ℕ):Space := !₂[Numerics.XX i 0,Numerics.XX i 1,Numerics.XX i 2]
lemma nuc (y:Space):(nuclei.map fun n=>n.1/‖y-n.2‖).sum=∑ i∈Finset.range 7,Numerics.ZZ i/‖y-RR i‖ :=
  QM.sum_nucleiOf (n:=7) (Z:=Numerics.ZZ) (X:=Numerics.XX) _
end

-- Module B
section
open QM Numerics Finset
noncomputable def bas (p:ℕ) := gto (ex p) !₂[ce p 0,ce p 1,ce p 2] (fun _=>0)
lemma upp (h:A.Facts):(molecule 19 10 nuclei).groundEnergy ≤ nuclearRepulsion nuclei+E1+E2/2 := by
  obtain ⟨-,-,e,w,-⟩:=h
  --> e : ∀ p < 59, 0 < ex p;  w : ∀ i < 10, 0 < W0 i i ∧ 0 < W1 i i
  have t:∀p<59,Trial (bas p):=fun p hp=>by have:=e p hp; unfold bas; /-> p : ℕ;  hp : p < 59;  this : 0 < ex p  ⊢ Trial (gto (ex p) !₂[ce p 0, ce p 1, ce p 2] fun x => 0) -/ fun_prop (disch:=assumption)
  have e2:=fun p hp q hq=>add_pos (e p hp) (e q hq)
  --> e2 : ∀ p < 59, ∀ q < 59, 0 < ex p + ex q
  have S:∀p<59,∀q<59,∫y,bas p y*bas q y=SS p q:=by
    intro p hp q hq
    --> p : ℕ;  hp : p < 59;  q : ℕ;  hq : q < 59
    unfold bas SS
    --> ⊢ ∫ (y : Space), gto (ex p) !₂[ce p 0, ce p 1, ce p 2] (fun x => 0) y * gto (ex q) !₂[ce q 0, ce q 1, ce q 2] (fun x => 0) y = ∏ k ∈ range 3, ov p q k
    rw [gto_overlap (e2 p hp q hq)]
    --> ⊢ ∏ k, qm_overlap (ex p) (!₂[ce p 0, ce p 1, ce p 2].ofLp k) 0 (ex q) (!₂[ce q 0, ce q 1, ce q 2].ofLp k) 0 = ∏ k ∈ range 3, ov p q k
    simp [Fin.prod_univ_three,prod_range_succ,ov]
  have a:=orbitals_of_gramSchmidt (n:=10) (U:=U0) t SS (CC 0) W0 S (fun _ _ _ _=>by rw [W0]; try simp only [Finset.sum_range]) (fun _ _=>by rw [U0]; try simp only [Finset.sum_range]) (fun i h=>(w i h).1)
  --> a : Orbitals 10 (combine 59 bas U0)
  have b:=orbitals_of_gramSchmidt (n:=9) (U:=U1) t SS (CC 1) W1 S (fun _ _ _ _=>by rw [W1]; try simp only [Finset.sum_range]) (fun _ _=>by rw [U1]; try simp only [Finset.sum_range]) (fun i h=>(w i (by omega)).2)
  --> b : Orbitals 9 (combine 59 bas U1)
  obtain ⟨x,y,z⟩:=occupy_spec (N:=19) a b rfl
  --> x : Trial (occupy 19 10 (combine 59 bas U0) (combine 59 bas U1))
  --> y : Pauli 10 (occupy 19 10 (combine 59 bas U0) (combine 59 bas U1))
  --> z : ∫ (x : Config 19), occupy 19 10 (combine 59 bas U0) (combine 59 bas U1) x ^ 2 = 1
  apply (regular_molecule 19 10 nuclei).groundEnergy_le ((smoothable_pauli 10).admits x y) (by rw [z];/-> ⊢ 0 < 1 -/ norm_num)
  --> ⊢ (molecule 19 10 nuclei).energy (occupy 19 10 (combine 59 bas U0) (combine 59 bas U1)) ≤ (nuclearRepulsion nuclei + E1 + E2 / 2) * ∫ (x : Config 19), occupy 19 10 (combine 59 bas U0) (combine 59 bas U1) x ^ 2
  rw [z,mul_one,←form_self,(elements_molecule 19 10 nuclei).density (P:=P0) (Q:=P1) t a b rfl (fun _ _=>rfl) (fun _ _=>rfl)]
  refine le_of_eq (congrArg₂ (fun a b:ℝ=>nuclearRepulsion nuclei+a+b/2) ?_ ?_)
  --> ⊢ ∑ p ∈ range 59, ∑ q ∈ range 59, (P0 p q + P1 p q) * form₁ (fun y => -(List.map (fun n => n.1 / ‖y - n.2‖) nuclei).sum) (bas p) (bas q) = E1
  · refine sum_congr rfl fun p hp=>sum_congr rfl fun q hq=>congrArg _ ?_
    --> p : ℕ;  hp : p ∈ range 59;  q : ℕ;  hq : q ∈ range 59
    --> ⊢ form₁ (fun y => -(List.map (fun n => n.1 / ‖y - n.2‖) nuclei).sum) (bas p) (bas q) = hh p q
    rw [mem_range] at hp hq
    --> hp : p < 59;  hq : q < 59
    have tp:=t p hp
    --> tp : Trial (bas p)
    have tq:=t q hq
    --> tq : Trial (bas q)
    have n (i):∫y,1/‖y-RR i‖*(bas p y*bas q y)=nu p q i:=by
      unfold bas
      --> ⊢ ∫ (y : Space), 1 / ‖y - RR i‖ * (gto (ex p) !₂[ce p 0, ce p 1, ce p 2] (fun x => 0) y * gto (ex q) !₂[ce q 0, ce q 1, ce q 2] (fun x => 0) y) = nu p q i
      rw [gto_coulomb (e2 p hp q hq)]
      --> ⊢ (2 * Real.pi / (ex p + ex q) * hermiteSum (ex p) !₂[ce p 0, ce p 1, ce p 2] (fun x => 0) (ex q) !₂[ce q 0, ce q 1, ce q 2] (fun x => 0) fun t => hermiteCoulomb 0 (ex p + ex q) t (productCentre (ex p) !₂[ce p 0, ce p 1, ce p 2] (ex q) !₂[ce q 0, ce q 1, ce q 2] - RR i)) = nu p q i
      simp [hermiteSum,hermiteCoulomb_zero,nu,hs,bo,pr,pc,productCentre,RR]
    have k (k:Fin 3):∫y,pd (unit k) (bas p) y*pd (unit k) (bas q) y=ki p q k:=by
      unfold bas
      --> ⊢ ∫ (y : Space), pd (unit k) (gto (ex p) !₂[ce p 0, ce p 1, ce p 2] fun x => 0) y * pd (unit k) (gto (ex q) !₂[ce q 0, ce q 1, ce q 2] fun x => 0) y = ki p q ↑k
      rw [gto_slopes (e2 p hp q hq),Fin.prod_univ_three]
      fin_cases k <;> simp [ki,prod_range_succ,ov]
    simp only [form₁,nuc,hh,←n,Finset.sum_range (n:=3),←k,←integral_const_mul]
    --> ⊢ ∫ (x : Space), ∑ k, pd (unit k) (bas p) x * pd (unit k) (bas q) x / 2 + (-∑ i ∈ range 7, ZZ i / ‖x - RR i‖) * (bas p x * bas q x) = (∑ x, ∫ (y : Space), pd (unit x) (bas p) y * pd (unit x) (bas q) y) / 2 - ∑ x ∈ range 7, ∫ (a : Space), ZZ x * (1 / ‖a - RR x‖ * (bas p a * bas q a))
    rw [←integral_finsetSum,←integral_finsetSum,←integral_div,←integral_sub]
    --> ⊢ … = ∫ (a : Space), (∑ i, pd (unit i) (bas p) a * pd (unit i) (bas q) a) / 2 - ∑ i ∈ range 7, ZZ i * (1 / ‖a - RR i‖ * (bas p a * bas q a))
    · congr 1;ext y
      --> y : Space
      --> ⊢ ∑ k, pd (unit k) (bas p) y * pd (unit k) (bas q) y / 2 + (-∑ i ∈ range 7, ZZ i / ‖y - RR i‖) * (bas p y * bas q y) = (∑ i, pd (unit i) (bas p) y * pd (unit i) (bas q) y) / 2 - ∑ i ∈ range 7, ZZ i * (1 / ‖y - RR i‖ * (bas p y * bas q y))
      simp only [neg_mul,sum_mul,div_eq_mul_inv,one_mul,mul_assoc,sub_eq_add_neg]
    --> ⊢ Integrable (fun a => (∑ i, pd (unit i) (bas p) a * pd (unit i) (bas q) a) / 2) volume
    all_goals intros;fun_prop
  --> ⊢ ∑ p ∈ range 59, ∑ q ∈ range 59, ∑ r ∈ range 59, ∑ s ∈ range 59, ((P0 p q + P1 p q) * (P0 r s + P1 r s) - P0 p s * P0 q r - P1 p s * P1 q r) * ∫ (y : Space) (z : Space), (bas p * bas q) y * (bas r * bas s) z / ‖y - z‖ = E2
  · refine sum_congr rfl fun p hp=>sum_congr rfl fun q hq=>sum_congr rfl fun r hr=>sum_congr rfl fun s h=>congrArg _ ?_
    --> p : ℕ;  hp : p ∈ range 59;  q : ℕ;  hq : q ∈ range 59;  r : ℕ;  hr : r ∈ range 59;  s : ℕ
    --> h : s ∈ range 59  ⊢ … = er p q r s (ex p + ex q) (ex r + ex s)
    rw [mem_range] at hp hq hr h
    --> hp : p < 59;  hq : q < 59;  hr : r < 59;  h : s < 59
    simp only [Pi.mul_apply,bas]
    --> ⊢ ∫ (y : Space) (z : Space), gto (ex p) !₂[ce p 0, ce p 1, ce p 2] (fun x => 0) y * gto (ex q) !₂[ce q 0, ce q 1, ce q 2] (fun x => 0) y * (gto (ex r) !₂[ce r 0, ce r 1, ce r 2] (fun x => 0) z * gto (ex s) !₂[ce s 0, ce s 1, ce s 2] (fun x => 0) z) / ‖y - z‖ = …
    rw [gto_repulsion (e2 p hp q hq) (e2 r hr s h)]
    simp [hermiteSum,hermiteCoulomb_zero,er,hs,bo,pr,pc,productCentre]
end

-- Module C
section
open QM Numerics Finset
noncomputable def res (m i:ℕ) (r:ℝ):=ZZ i*((1-gg (aa m i) r^2)/r)+tt m i*(gg (aa m i) r^2*KK m i-gg (aa m i) r^2*(2*aa m i^2*r^2))
noncomputable def OO:Space:=!₂[-0.386,-0.405,0]
noncomputable def FF (y:Space):=1.437*ff ‖y-OO‖-ff ‖y-OO‖^2/2
def Good (m:ℕ) (y:Space):Prop:=∑i∈range 7,tt m i*gg (aa m i) ‖y-RR i‖^2 ≤ 1 ∧ ∑i∈range 7,res m i ‖y-RR i‖ ≤ ee m+AA m*FF y
lemma fp (r):0<ff r:=by unfold ff;/-> ⊢ 0 < 1 / (2.673 + max 2.673 r) -/ positivity
lemma fl (r):ff r ≤ 1:=by unfold ff;rw [div_le_one (by positivity)];/-> ⊢ 1 ≤ 2.673 + max 2.673 r -/ linarith [le_max_left 2.673 r]
lemma fm {r s} (h:r ≤ s):ff s ≤ ff r:=by unfold ff;/-> ⊢ 1 / (2.673 + max 2.673 s) ≤ 1 / (2.673 + max 2.673 r) -/ gcongr
lemma Fb (y):0 ≤ FF y ∧ FF y ≤ 2:=by
  have:=fp ‖y-OO‖;have:=fl ‖y-OO‖
  --> this✝ : 0 < ff ‖y - OO‖;  this : ff ‖y - OO‖ ≤ 1
  unfold FF;/-> ⊢ 0 ≤ 1.437 * ff ‖y - OO‖ - ff ‖y - OO‖ ^ 2 / 2 ∧ 1.437 * ff ‖y - OO‖ - ff ‖y - OO‖ ^ 2 / 2 ≤ 2 -/ constructor <;> nlinarith
lemma Ap (m):0 ≤ AA m:=by unfold AA;/-> ⊢ 0 ≤ if m = 0 then 0 else 41.6988 -/ split_ifs <;> norm_num
lemma gm {a r s:ℝ} (ha:0<a) (h0:0 ≤ r) (h:r ≤ s):gg a s^2 ≤ gg a r^2:=by
  simp only [gg,neg_mul];/-> ⊢ Real.exp (-(a * s ^ 2)) ^ 2 ≤ Real.exp (-(a * r ^ 2)) ^ 2 -/ gcongr
lemma g2 (a r):gg a r^2=Real.exp (-(2*a*r^2)):=by rw [gg,sq,←Real.exp_add];congr 1;/-> ⊢ -a * r ^ 2 + -a * r ^ 2 = -(2 * a * r ^ 2) -/ ring
lemma n3 (p:Space):‖p‖=√(p 0^2+p 1^2+p 2^2):=by simp [EuclideanSpace.norm_eq,Fin.sum_univ_three]
lemma lf (h:A.Facts) {m} (hm:m<2) {x y z b:ℝ} (p:Space) (hp:‖p-!₂[x,y,z]‖ ≤ b) (l:leaf m x y z b<0):Good m p:=by
  have d (c:Space):‖!₂[x,y,z]-c‖-b ≤ ‖p-c‖ ∧ ‖p-c‖ ≤ ‖!₂[x,y,z]-c‖+b:=by
    have:=abs_norm_sub_norm_le (p-c) (!₂[x,y,z]-c)
    --> this : |‖p - c‖ - ‖!₂[x, y, z] - c‖| ≤ ‖p - c - (!₂[x, y, z] - c)‖
    rw [sub_sub_sub_cancel_right,abs_le] at this
    --> this : -‖p - !₂[x, y, z]‖ ≤ ‖p - c‖ - ‖!₂[x, y, z] - c‖ ∧ ‖p - c‖ - ‖!₂[x, y, z] - c‖ ≤ ‖p - !₂[x, y, z]‖
    constructor <;> linarith [this.1,this.2]
  have D (i):max 0 (ds i x y z-b) ≤ ‖p-RR i‖ ∧ ‖p-RR i‖ ≤ ds i x y z+b:=by
    rw [show ds i x y z=‖!₂[x,y,z]-RR i‖ by simp [n3,ds,RR]]
    --> ⊢ max 0 (‖!₂[x, y, z] - RR i‖ - b) ≤ ‖p - RR i‖ ∧ ‖p - RR i‖ ≤ ‖!₂[x, y, z] - RR i‖ + b
    exact ⟨max_le (norm_nonneg _) (d _).1,(d _).2⟩
  simp only [leaf,max_lt_iff,sub_neg] at l
  --> l : ∑ i ∈ range 7, tt m i * gg (aa m i) (max 0 (ds i x y z - b)) ^ 2 < 1 ∧ ∑ i ∈ range 7, rc m i (ds i x y z) b < tb m (√((x + 0.386) ^ 2 + (y + 0.405) ^ 2 + z ^ 2)) b
  refine ⟨le_trans (sum_le_sum fun i hi=>?_) l.1.le,le_trans (sum_le_sum fun i hi=>?_) (l.2.le.trans ?_)⟩
  --> i : ℕ;  hi : i ∈ range 7
  --> ⊢ tt m i * gg (aa m i) ‖p - RR i‖ ^ 2 ≤ tt m i * gg (aa m i) (max 0 (ds i x y z - b)) ^ 2
  · obtain ⟨a,t,-⟩:=h.1 m hm i (mem_range.1 hi)
    --> a : 0 < aa m i;  t : 0 < tt m i
    exact mul_le_mul_of_nonneg_left (gm a (le_max_left _ _) (D i).1) t.le
  --> i : ℕ;  hi : i ∈ range 7  ⊢ res m i ‖p - RR i‖ ≤ rc m i (ds i x y z) b
  · obtain ⟨a,t,-,-,Z,K,-⟩:=h.1 m hm i (mem_range.1 hi)
    --> a : 0 < aa m i;  t : 0 < tt m i;  Z : 0 < ZZ i;  K : 0 ≤ KK m i
    obtain ⟨u,v⟩:=D i
    --> u : max 0 (ds i x y z - b) ≤ ‖p - RR i‖;  v : ‖p - RR i‖ ≤ ds i x y z + b
    have l0:=le_max_left 0 (ds i x y z-b)
    --> l0 : 0 ≤ max 0 (ds i x y z - b)
    unfold res rc rb
    generalize max 0 (ds i x y z-b)=L at u l0 ⊢
    --> L : ℝ;  u : L ≤ ‖p - RR i‖;  l0 : 0 ≤ L
    --> ⊢ ZZ i * ((1 - gg (aa m i) ‖p - RR i‖ ^ 2) / ‖p - RR i‖) + tt m i * (gg (aa m i) ‖p - RR i‖ ^ 2 * KK m i - gg (aa m i) ‖p - RR i‖ ^ 2 * (2 * aa m i ^ 2 * ‖p - RR i‖ ^ 2)) ≤ (ZZ i * if L < 0.2 then 2 * aa m i * (ds i x y z + b) else (1 - gg (aa m i) (ds i x y z + b) ^ 2) / L) + tt m i * (gg (aa m i) L ^ 2 * KK m i - gg (aa m i) (ds i x y z + b) ^ 2 * (2 * aa m i ^ 2 * L ^ 2))
    generalize ‖p-RR i‖=r at u v ⊢
    --> r : ℝ;  u : L ≤ r;  v : r ≤ ds i x y z + b
    --> ⊢ ZZ i * ((1 - gg (aa m i) r ^ 2) / r) + tt m i * (gg (aa m i) r ^ 2 * KK m i - gg (aa m i) r ^ 2 * (2 * aa m i ^ 2 * r ^ 2)) ≤ …
    have r0:=l0.trans u
    --> r0 : 0 ≤ r
    have g:=gm a l0 u
    --> g : gg (aa m i) r ^ 2 ≤ gg (aa m i) L ^ 2
    have g':=gm a r0 v
    --> g' : gg (aa m i) (ds i x y z + b) ^ 2 ≤ gg (aa m i) r ^ 2
    refine add_le_add (mul_le_mul_of_nonneg_left ?_ Z.le) (mul_le_mul_of_nonneg_left (sub_le_sub (mul_le_mul_of_nonneg_right g K) (mul_le_mul g' (by gcongr) (by positivity) (by positivity))) t.le)
    --> ⊢ (1 - gg (aa m i) r ^ 2) / r ≤ …
    split_ifs with c
    --> c : L < 0.2  ⊢ (1 - gg (aa m i) r ^ 2) / r ≤ 2 * aa m i * (ds i x y z + b)
    · refine le_trans (b:=2*aa m i*r) (div_le_of_le_mul₀ r0 (by positivity) ?_) (by gcongr)
      --> ⊢ 1 - gg (aa m i) r ^ 2 ≤ 2 * aa m i * r * r
      rw [g2];/-> ⊢ 1 - Real.exp (-(2 * aa m i * r ^ 2)) ≤ 2 * aa m i * r * r -/ linarith [Real.add_one_le_exp (-(2*aa m i*r^2))]
    --> c : ¬L < 0.2  ⊢ (1 - gg (aa m i) r ^ 2) / r ≤ (1 - gg (aa m i) (ds i x y z + b) ^ 2) / L
    · refine div_le_div₀ ?_ (by linarith) (by linarith) u
      --> ⊢ 0 ≤ 1 - gg (aa m i) (ds i x y z + b) ^ 2
      rw [g2,sub_nonneg,Real.exp_le_one_iff,neg_nonpos];/-> ⊢ 0 ≤ 2 * aa m i * (ds i x y z + b) ^ 2 -/ positivity
  --> ⊢ tb m (√((x + 0.386) ^ 2 + (y + 0.405) ^ 2 + z ^ 2)) b ≤ ee m + AA m * FF p
  · rw [show √((x+0.386)^2+(y+0.405)^2+z^2)=‖!₂[x,y,z]-OO‖ by simp [n3,OO]]
    --> ⊢ tb m ‖!₂[x, y, z] - OO‖ b ≤ ee m + AA m * FF p
    have:=Ap m;have:=fm (d OO).1;have:=fm (d OO).2;have:=(fp ‖p-OO‖).le
    --> this✝² : 0 ≤ AA m;  this✝¹ : ff ‖p - OO‖ ≤ ff (‖!₂[x, y, z] - OO‖ - b)
    --> this✝ : ff (‖!₂[x, y, z] - OO‖ + b) ≤ ff ‖p - OO‖;  this : 0 ≤ ff ‖p - OO‖
    unfold tb FF;/-> ⊢ ee m + AA m * (1.437 * ff (‖!₂[x, y, z] - OO‖ + b) - ff (‖!₂[x, y, z] - OO‖ - b) ^ 2 / 2) ≤ ee m + AA m * (1.437 * ff ‖p - OO‖ - ff ‖p - OO‖ ^ 2 / 2) -/ gcongr
lemma tre (h:A.Facts) {m} (hm:m<2) (p:Space) (n):∀x y z b,tree n m x y z b=0→ |p 0-x| ≤ b→ |p 1-y| ≤ b→ |p 2-z| ≤ b→Good m p:=by
  induction n with
  --> ⊢ ∀ (x y z b : ℝ), tree 0 m x y z b = 0 → …
  | zero=>intro x y z b t;rw [tree] at t;/-> x y z b : ℝ;  t : (if 0 = 0 then 1 else if leaf m x y z (1.7321 * b) < 0 then 0 else ∑ k ∈ range 8, tree (0 - 1) m (sh (k / 4) x b) (sh (k / 2 % 2) y b) (sh (k % 2) z b) (b / 2)) = 0 -/ simp at t
  | succ n ih=>
    --> ih : ∀ (x y z b : ℝ), tree n m x y z b = 0 → |p.ofLp 0 - x| ≤ b → |p.ofLp 1 - y| ≤ b → |p.ofLp 2 - z| ≤ b → Good m p
    --> ⊢ ∀ (x y z b : ℝ), tree (n + 1) m x y z b = 0 → …
    intro x y z b t X Y Z
    --> x y z b : ℝ;  t : tree (n + 1) m x y z b = 0;  X : |p.ofLp 0 - x| ≤ b;  Y : |p.ofLp 1 - y| ≤ b
    --> Z : |p.ofLp 2 - z| ≤ b
    by_cases l:leaf m x y z (1.7321*b)<0
    --> l : leaf m x y z (1.7321 * b) < 0
    · refine lf h hm p ?_ l
      --> ⊢ ‖p - !₂[x, y, z]‖ ≤ 1.7321 * b
      have b0:=(abs_nonneg _).trans X
      --> b0 : 0 ≤ b
      have q {u:ℝ} (h:|u| ≤ b):u^2 ≤ b^2:=by rw [←sq_abs u];/-> ⊢ |u| ^ 2 ≤ b ^ 2 -/ gcongr
      rw [n3,Real.sqrt_le_left (by positivity)]
      --> ⊢ (p - !₂[x, y, z]).ofLp 0 ^ 2 + (p - !₂[x, y, z]).ofLp 1 ^ 2 + (p - !₂[x, y, z]).ofLp 2 ^ 2 ≤ (1.7321 * b) ^ 2
      change (p 0-x)^2+(p 1-y)^2+(p 2-z)^2 ≤ _
      --> ⊢ (p.ofLp 0 - x) ^ 2 + (p.ofLp 1 - y) ^ 2 + (p.ofLp 2 - z) ^ 2 ≤ (1.7321 * b) ^ 2
      linarith [q X,q Y,q Z,sq_nonneg b]
    --> l : ¬leaf m x y z (1.7321 * b) < 0
    rw [tree] at t
    --> t : (if n + 1 = 0 then 1 else if leaf m x y z (1.7321 * b) < 0 then 0 else ∑ k ∈ range 8, tree (n + 1 - 1) m (sh (k / 4) x b) (sh (k / 2 % 2) y b) (sh (k % 2) z b) (b / 2)) = 0
    simp [l] at t
    --> t : ∀ i < 8, tree n m (sh (i / 4) x b) (sh (i / 2 % 2) y b) (sh (i % 2) z b) (b / 2) = 0
    have q {u v:ℝ} (h:|u-v| ≤ b):∃k<2,|u-sh k v b| ≤ b/2:=by
      rw [abs_le] at h
      --> h : -b ≤ u - v ∧ u - v ≤ b
      by_cases u ≤ v
      --> h✝ : u ≤ v
      · use 0;simp [sh,abs_le];/-> ⊢ v ≤ u + b / 2 + b / 2 ∧ u ≤ v -/ constructor <;> linarith [h.1,h.2]
      --> h✝ : ¬u ≤ v
      · use 1;simp [sh,abs_le];/-> ⊢ v ≤ u ∧ u ≤ b / 2 + (v + b / 2) -/ constructor <;> linarith [h.1,h.2]
    obtain ⟨i,_,X⟩:=q X;obtain ⟨j,_,Y⟩:=q Y;obtain ⟨k,_,Z⟩:=q Z
    --> i : ℕ;  left✝² : i < 2;  X : |p.ofLp 0 - sh i x b| ≤ b / 2;  j : ℕ;  left✝¹ : j < 2
    --> Y : |p.ofLp 1 - sh j y b| ≤ b / 2;  k : ℕ;  left✝ : k < 2;  Z : |p.ofLp 2 - sh k z b| ≤ b / 2
    obtain ⟨w,hw,rfl,rfl,rfl⟩:∃w<8,w/4=i∧w/2%2=j∧w%2=k:=⟨4*i+2*j+k,by omega⟩
    exact ih _ _ _ _ (t w hw) X Y Z
lemma good (h:A.Facts) {m} (hm:m<2) (p:Space):Good m p:=by
  obtain ⟨t,u,v⟩:=h.2.1 m hm
  --> t : tree 40 m 0 0 0 16000 = 0;  u : ∑ i ∈ range 7, tt m i * gg (aa m i) 10000 ^ 2 ≤ 1
  --> v : ∑ i ∈ range 7, ZZ i / 10000 ≤ ee m
  by_cases c:‖p‖ ≤ 16000
  --> c : ‖p‖ ≤ 16000
  · have q (k):|p k-0| ≤ 16000:=by simpa using (PiLp.norm_apply_le p k).trans c
    exact tre h hm p _ _ _ _ _ t (q 0) (q 1) (q 2)
  --> c : ¬‖p‖ ≤ 16000
  have d (i) (hi:i∈range 7):10000 ≤ ‖p-RR i‖:=by
    have:=(h.1 m hm i (mem_range.1 hi)).2.2.2.2.2.2.2
    --> this : ds i 0 0 0 ≤ 10
    have:‖RR i‖ ≤ 10:=by simpa [n3,RR,ds] using this
    linarith [norm_sub_norm_le p (RR i)]
  refine ⟨le_trans (sum_le_sum fun i hi=>?_) u,le_add_of_le_of_nonneg (le_trans (sum_le_sum fun i hi=>?_) v) (mul_nonneg (Ap m) (Fb p).1)⟩
  --> i : ℕ;  hi : i ∈ range 7  ⊢ tt m i * gg (aa m i) ‖p - RR i‖ ^ 2 ≤ tt m i * gg (aa m i) 10000 ^ 2
  all_goals obtain ⟨a,t,-,-,Z,-,K,-⟩:=h.1 m hm i (mem_range.1 hi);have D:=d i hi
  --> a : 0 < aa m i;  t : 0 < tt m i;  Z : 0 < ZZ i;  K : KK m i ≤ 2 * aa m i ^ 2 * ↑(10000 ^ 2)
  --> D : 10000 ≤ ‖p - RR i‖
  · exact mul_le_mul_of_nonneg_left (gm a (by norm_num) D) t.le
  --> a : 0 < aa m i;  t : 0 < tt m i;  Z : 0 < ZZ i;  K : KK m i ≤ 2 * aa m i ^ 2 * ↑(10000 ^ 2)
  --> D : 10000 ≤ ‖p - RR i‖  ⊢ res m i ‖p - RR i‖ ≤ ZZ i / 10000
  · apply add_le_of_le_of_nonpos
    --> ⊢ ZZ i * ((1 - gg (aa m i) ‖p - RR i‖ ^ 2) / ‖p - RR i‖) ≤ ZZ i / 10000
    · rw [←mul_one_div (ZZ i) 10000];gcongr;/-> ⊢ 1 - gg (aa m i) ‖p - RR i‖ ^ 2 ≤ 1 -/ exact sub_le_self _ (sq_nonneg _)
    --> ⊢ tt m i * (gg (aa m i) ‖p - RR i‖ ^ 2 * KK m i - gg (aa m i) ‖p - RR i‖ ^ 2 * (2 * aa m i ^ 2 * ‖p - RR i‖ ^ 2)) ≤ 0
    · refine mul_nonpos_of_nonneg_of_nonpos t.le (sub_nonpos.2 (mul_le_mul_of_nonneg_left (K.trans (mul_le_mul_of_nonneg_left ?_ (by positivity))) (sq_nonneg _)))
      --> ⊢ ↑(10000 ^ 2) ≤ ‖p - RR i‖ ^ 2
      norm_num;/-> ⊢ 100000000 ≤ ‖p - RR i‖ ^ 2 -/ nlinarith
end

-- Module D
section
open QM Numerics Finset
lemma momi (n:ℕ) {z:ℝ} (hz:0<z) (c:Space):∫y:Space,‖y-c‖^n*Real.exp (-z*‖y-c‖)=mom n z:=by
  rw [integral_sub_right_eq_self (fun y:Space=>‖y‖^n*Real.exp (-z*‖y‖)),integral_fun_norm_addHaar volume (fun r=>r^n*Real.exp (-z*r))]
  --> ⊢ Module.finrank ℝ Space • volume.real (Metric.ball 0 1) • ∫ (y : ℝ) in Set.Ioi 0, y ^ (Module.finrank ℝ Space - 1) • (y ^ n * Real.exp (-z * y)) = mom n z
  have:=Real.integral_rpow_mul_exp_neg_mul_Ioi (a:=(n+2:ℕ)+1) (by positivity) hz
  --> this : ∫ (t : ℝ) in Set.Ioi 0, t ^ (↑(n + 2) + 1 - 1) * Real.exp (-(z * t)) = (1 / z) ^ (↑(n + 2) + 1) * Real.Gamma (↑(n + 2) + 1)
  rw [Real.Gamma_nat_eq_factorial,add_sub_cancel_right,←Nat.cast_succ] at this
  --> this : ∫ (t : ℝ) in Set.Ioi 0, t ^ ↑(n + 2) * Real.exp (-(z * t)) = (1 / z) ^ ↑(n + 2).succ * ↑(n + 2).factorial
  simp only [Real.rpow_natCast] at this
  --> this : ∫ (t : ℝ) in Set.Ioi 0, t ^ (n + 2) * Real.exp (-(z * t)) = (1 / z) ^ (n + 2).succ * ↑(n + 2).factorial
  simp [←mul_assoc,←pow_add,add_comm 2 n,this,mom,Measure.real]
  --> ⊢ 3 * (ENNReal.ofReal (Real.pi * 4 / 3)).toReal * (z ^ (n + 2 + 1))⁻¹ * ↑(n + 2).factorial = 4 * Real.pi * (↑(n + 2).factorial / z ^ (n + 3))
  rw [ENNReal.toReal_ofReal (by positivity)];/-> ⊢ 3 * (Real.pi * 4 / 3) * (z ^ (n + 2 + 1))⁻¹ * ↑(n + 2).factorial = … -/ ring
lemma nbi {a z:ℝ} (ha:0<a) (hz:0<z) (c:Space):∫y:Space,(Real.exp (-z*‖y-c‖)*gg a ‖y-c‖)^2 ≤ nb a z:=by
  simp only [nb,←momi _ (show 0<2*z by positivity) c,←integral_const_mul]
  --> ⊢ … ≤ ((∫ (y : Space), ‖y - c‖ ^ 0 * Real.exp (-(2 * z) * ‖y - c‖)) - ∫ (a_1 : Space), 2 * a * (‖a_1 - c‖ ^ 2 * Real.exp (-(2 * z) * ‖a_1 - c‖))) + ∫ (a_1 : Space), 2 * a ^ 2 * (‖a_1 - c‖ ^ 4 * Real.exp (-(2 * z) * ‖a_1 - c‖))
  rw [←integral_sub,←integral_add]
  --> ⊢ … ≤ ∫ (a_1 : Space), ‖a_1 - c‖ ^ 0 * Real.exp (-(2 * z) * ‖a_1 - c‖) - … + …
  · refine integral_mono_of_nonneg (.of_forall fun _=>sq_nonneg _) (by fun_prop (disch:=positivity)) (.of_forall fun y=>?_)
    --> y : Space  ⊢ (fun y => …) y ≤ (fun a_1 => …) y
    have q (x:ℝ) (h:0 ≤ x):Real.exp (-x) ≤ 1-x+x^2/2:=by
      rw [Real.exp_neg,inv_le_iff_one_le_mul₀ (Real.exp_pos _)]
      --> ⊢ 1 ≤ (1 - x + x ^ 2 / 2) * Real.exp x
      nlinarith [mul_le_mul_of_nonneg_left (Real.quadratic_le_exp_of_nonneg h) (show 0 ≤ 1-x+x^2/2 by nlinarith [sq_nonneg (x-1)]),sq_nonneg (x^2)]
    dsimp only
    --> ⊢ … ≤ ‖y - c‖ ^ 0 * Real.exp (-(2 * z) * ‖y - c‖) - 2 * a * (‖y - c‖ ^ 2 * Real.exp (-(2 * z) * ‖y - c‖)) + 2 * a ^ 2 * (‖y - c‖ ^ 4 * Real.exp (-(2 * z) * ‖y - c‖))
    rw [mul_pow,g2,show Real.exp (-z*‖y-c‖)^2=Real.exp (-(2*z)*‖y-c‖) by rw [sq,←Real.exp_add];congr 1;/-> ⊢ -z * ‖y - c‖ + -z * ‖y - c‖ = -(2 * z) * ‖y - c‖ -/ ring]
    --> ⊢ Real.exp (-(2 * z) * ‖y - c‖) * Real.exp (-(2 * a * ‖y - c‖ ^ 2)) ≤ …
    exact (mul_le_mul_of_nonneg_left (q _ (by positivity)) (Real.exp_pos _).le).trans_eq (by ring)
  --> ⊢ Integrable (fun a_1 => ‖a_1 - c‖ ^ 0 * Real.exp (-(2 * z) * ‖a_1 - c‖) - …) volume
  all_goals fun_prop (disch:=positivity)
lemma loc {a z s:ℝ} (ha:0<a) (hz:0<z) (s0:0 ≤ s) (s1:s ≤ 1) (c:Space) {u} (hu:Test u):
  0 ≤ (∫y,gg a ‖y-c‖^2*(gradSq u y/2+(z^2*(4-3*s)/8+3*a-2*a^2*‖y-c‖^2-z/‖y-c‖)*u y^2))+s*(3*z^5/(8*Real.pi))*(∫y,Real.exp (-z*‖y-c‖)*gg a ‖y-c‖*u y)^2:=by
  obtain ⟨g,G⟩:∃g:Space→ℝ,g=fun y=>Real.exp (-a*‖y-c‖^2):=⟨_,rfl⟩
  have n:ContDiff ℝ (⊤:ℕ∞) fun y:Space=>‖y-c‖^2:=(contDiff_id.sub contDiff_const).norm_sq ℝ
  have sm:ContDiff ℝ (⊤:ℕ∞) g:=G ▸ (contDiff_const.mul n).exp
  have df:=sm.differentiable (by simp)
  --> df : Differentiable ℝ g
  have tr:Trial g:=by rw [G];/-> ⊢ Trial fun y => Real.exp (-a * ‖y - c‖ ^ 2) -/ fun_prop (disch:=positivity)
  have d (k):pd (unit k) g=fun y=>g y*(-a*(2*(y k-c k))):=by
    ext y;/-> y : Space  ⊢ pd (unit k) g y = g y * (-a * (2 * (y.ofLp k - c.ofLp k))) -/ rw [G,pd_exp ((n.differentiable (by simp) y).const_mul _),pd_const_mul,pd_norm_sq]
  have dd (k y):pd (unit k) (pd (unit k) g) y=g y*(4*a^2*(y k-c k)^2-2*a):=by
    rw [d,pd_mul (df y) (by fun_prop),d,pd_const_mul,pd_const_mul,pd_sub (by fun_prop) (by fun_prop),pd_coord,pd_const];simp;/-> ⊢ g y * (a * (2 * (y.ofLp k - c.ofLp k))) * (a * (2 * (y.ofLp k - c.ofLp k))) + -(g y * (a * 2)) = … -/ ring
  have t:=hu.smooth_mul sm
  --> t : Test fun x => g x * u x
  have A:=hydrogen_gap hz c t
  --> A : (-z ^ 2 / 8 * ∫ (x : Space), (g x * u x) ^ 2) - 3 * z ^ 5 / (8 * Real.pi) * (∫ (x : Space), Real.exp (-z * ‖x - c‖) * (g x * u x)) ^ 2 ≤ form₁ (fun x => -z / ‖x - c‖) (fun x => g x * u x) fun x => g x * u x
  have B:=hydrogen_shells hz c 0 t
  --> B : (bohrLevel z 0 * ∫ (x : Space), (g x * u x) ^ 2) - ∑ q ∈ hydrogenShells 0, (bohrLevel z 0 - bohrLevel z (q.2.2 + q.1)) * (∫ (x : Space), hydrogenState z q (x - c) * (g x * u x)) ^ 2 ≤ form₁ (fun x => -z / ‖x - c‖) (fun x => g x * u x) fun x => g x * u x
  rw [sum_hydrogenShells,sum_range_zero,show bohrLevel z 0= -z^2/2 by simp [bohrLevel,neg_div]] at B
  --> B : (-z ^ 2 / 2 * ∫ (x : Space), (g x * u x) ^ 2) - 0 ≤ …
  have E:(∫y,g y^2*(gradSq u y/2+(z^2*(4-3*s)/8+3*a-2*a^2*‖y-c‖^2-z/‖y-c‖)*u y^2))=form₁ (fun y=> -z/‖y-c‖) (fun y=>g y*u y) (fun y=>g y*u y)+z^2*(4-3*s)/8*∫y,(g y*u y)^2:=by
    rw [form₁_self (by fun_prop) t.trial]
    --> ⊢ … = ((∫ (x : Space), gradSq (fun x => g x * u x) x) / 2 + ∫ (x : Space), -z / ‖x - c‖ * (g x * u x) ^ 2) + …
    unfold gradSq
    --> ⊢ ∫ (y : Space), g y ^ 2 * ((∑ k, pd (unit k) u y ^ 2) / 2 + …) = ((∫ (x : Space), ∑ k, pd (unit k) (fun x => g x * u x) x ^ 2) / 2 + …) + …
    rw [integral_finsetSum _ (fun k _=>((t.pd _).pow 2).integrable)]
    --> ⊢ … = ((∑ i, ∫ (a : Space), pd (unit i) (fun x => g x * u x) a ^ 2) / 2 + …) + …
    simp only [integral_pd_mul_sq sm hu,dd]
    --> ⊢ … = ((∑ x, ((∫ (x_1 : Space), g x_1 ^ 2 * pd (unit x) u x_1 ^ 2) - ∫ (x_1 : Space), g x_1 * (g x_1 * (4 * a ^ 2 * (x_1.ofLp x - c.ofLp x) ^ 2 - 2 * a)) * u x_1 ^ 2)) / 2 + …) + …
    simp (disch:=fun_prop) only [←integral_sub]
    --> ⊢ … = ((∑ x, ∫ (a_1 : Space), g a_1 ^ 2 * pd (unit x) u a_1 ^ 2 - g a_1 * (g a_1 * (4 * a ^ 2 * (a_1.ofLp x - c.ofLp x) ^ 2 - 2 * a)) * u a_1 ^ 2) / 2 + …) + …
    rw [←integral_finsetSum,←integral_div,←integral_const_mul,←integral_add,←integral_add]
    --> ⊢ … = ∫ (a_1 : Space), (∑ i, (g a_1 ^ 2 * pd (unit i) u a_1 ^ 2 - g a_1 * (g a_1 * (4 * a ^ 2 * (a_1.ofLp i - c.ofLp i) ^ 2 - 2 * a)) * u a_1 ^ 2)) / 2 + -z / ‖a_1 - c‖ * (g a_1 * u a_1) ^ 2 + z ^ 2 * (4 - 3 * s) / 8 * (g a_1 * u a_1) ^ 2
    · congr 1;ext y;simp [EuclideanSpace.norm_sq_eq,Fin.sum_univ_three];/-> y : Space  ⊢ (long) -/ ring
    --> ⊢ Integrable (fun a_1 => (∑ i, (g a_1 ^ 2 * pd (unit i) u a_1 ^ 2 - g a_1 * (g a_1 * (4 * a ^ 2 * (a_1.ofLp i - c.ofLp i) ^ 2 - 2 * a)) * u a_1 ^ 2)) / 2 + -z / ‖a_1 - c‖ * (g a_1 * u a_1) ^ 2) volume
    all_goals intros;fun_prop
  simp only [show ∀y,gg a ‖y-c‖=g y from fun y=>by rw [G];rfl,mul_assoc (Real.exp _)]
  --> ⊢ 0 ≤ (∫ (y : Space), g y ^ 2 * …) + s * (3 * z ^ 5 / (8 * Real.pi)) * (∫ (y : Space), Real.exp (-z * ‖y - c‖) * (g y * u y)) ^ 2
  rw [E]
  --> ⊢ 0 ≤ ((form₁ (fun y => -z / ‖y - c‖) (fun y => g y * u y) fun y => g y * u y) + z ^ 2 * (4 - 3 * s) / 8 * ∫ (y : Space), (g y * u y) ^ 2) + …
  linarith [mul_le_mul_of_nonneg_left A s0,mul_le_mul_of_nonneg_left B (sub_nonneg.2 s1)]
@[fun_prop] lemma Fs:Slow FF:=by
  refine ⟨by unfold FF ff;fun_prop,?_⟩
  --> ⊢ ∃ C n, ∀ (x : Space), |FF x| ≤ C * (1 + ‖x‖) ^ n
  refine ⟨2,2,fun y=>?_⟩
  --> y : Space  ⊢ |FF y| ≤ 2 * (1 + ‖y‖) ^ 2
  simp only [Real.norm_eq_abs,abs_of_nonneg (Fb y).1]
  --> ⊢ FF y ≤ 2 * (1 + ‖y‖) ^ 2
  nlinarith [(Fb y).2,norm_nonneg y]
noncomputable def VV (m:ℕ) (y:Space):=AA m*FF y-∑i∈range 7,ZZ i/‖y-RR i‖
@[fun_prop] lemma Vw (m):Weight (VV m):=by unfold VV;/-> ⊢ Weight fun y => AA m * FF y - ∑ i ∈ range 7, ZZ i / ‖y - RR i‖ -/ fun_prop
lemma oneb (h:A.Facts) {m} (hm:m<2) (u) (hu:Test u):-ee m*∫y,u y^2 ≤ form₁ (VV m) u u+∑i∈range 7,ww m i*(∫y,Real.exp (-zz m i*‖y-RR i‖)*gg (aa m i) ‖y-RR i‖*u y)^2:=by
  let Q:=fun i y=>tt m i*(gg (aa m i) ‖y-RR i‖^2*(gradSq u y/2+(KK m i-2*aa m i^2*‖y-RR i‖^2-zz m i/‖y-RR i‖)*u y^2))
  have I:∀i∈range 7,Integrable (Q i):=fun i hi=>by
    --> i : ℕ;  hi : i ∈ range 7  ⊢ Integrable (Q i) volume
    have:=(h.1 m hm i (mem_range.1 hi)).1
    --> this : 0 < aa m i
    simp only [Q,gg];/-> ⊢ Integrable (fun y => tt m i * (Real.exp (-aa m i * ‖y - RR i‖ ^ 2) ^ 2 * (gradSq u y / 2 + (KK m i - 2 * aa m i ^ 2 * ‖y - RR i‖ ^ 2 - zz m i / ‖y - RR i‖) * u y ^ 2))) volume -/ fun_prop (disch:=positivity)
  have a:0 ≤ ∑i∈range 7,((∫y,Q i y)+ww m i*(∫y,Real.exp (-zz m i*‖y-RR i‖)*gg (aa m i) ‖y-RR i‖*u y)^2):=sum_nonneg fun i hi=>by
    --> i : ℕ;  hi : i ∈ range 7  ⊢ 0 ≤ (∫ (y : Space), Q i y) + …
    obtain ⟨a,t,s,s',Z,-⟩:=h.1 m hm i (mem_range.1 hi)
    --> a : 0 < aa m i;  t : 0 < tt m i;  s : 0 ≤ ss m i;  s' : ss m i ≤ 1;  Z : 0 < ZZ i
    have:=mul_nonneg t.le (loc (z:=zz m i) a (div_pos Z t) s s' (RR i) hu)
    --> this : 0 ≤ tt m i * ((∫ (y : Space), gg (aa m i) ‖y - RR i‖ ^ 2 * (gradSq u y / 2 + (zz m i ^ 2 * (4 - 3 * ss m i) / 8 + 3 * aa m i - 2 * aa m i ^ 2 * ‖y - RR i‖ ^ 2 - zz m i / ‖y - RR i‖) * u y ^ 2)) + ss m i * (3 * zz m i ^ 5 / (8 * Real.pi)) * (∫ (y : Space), Real.exp (-zz m i * ‖y - RR i‖) * gg (aa m i) ‖y - RR i‖ * u y) ^ 2)
    simp only [Q,integral_const_mul,KK,ww];/-> ⊢ 0 ≤ (tt m i * ∫ (a : Space), gg (aa m i) ‖a - RR i‖ ^ 2 * (gradSq u a / 2 + (zz m i ^ 2 * (4 - 3 * ss m i) / 8 + 3 * aa m i - 2 * aa m i ^ 2 * ‖a - RR i‖ ^ 2 - zz m i / ‖a - RR i‖) * u a ^ 2)) + tt m i * (ss m i * (3 * zz m i ^ 5 / (8 * Real.pi))) * … -/ linarith
  rw [sum_add_distrib,←integral_finsetSum _ I] at a
  --> a : 0 ≤ ∫ (a : Space), ∑ i ∈ range 7, Q i a ∂volume + ∑ x ∈ range 7, ww m x * (∫ (y : Space), Real.exp (-zz m x * ‖y - RR x‖) * gg (aa m x) ‖y - RR x‖ * u y) ^ 2
  have b:∫y,∑i∈range 7,Q i y ≤ ∫y,(gradSq u y/2+VV m y*u y^2+ee m*u y^2):=by
    refine integral_mono (integrable_finsetSum _ I) (by fun_prop) fun y=>?_
    --> y : Space  ⊢ ∑ i ∈ range 7, Q i y ≤ gradSq u y / 2 + VV m y * u y ^ 2 + ee m * u y ^ 2
    have e:∀i∈range 7,Q i y=tt m i*gg (aa m i) ‖y-RR i‖^2*(gradSq u y/2)+(res m i ‖y-RR i‖-ZZ i/‖y-RR i‖)*u y^2:=fun i hi=>by
      --> i : ℕ;  hi : i ∈ range 7
      --> ⊢ Q i y = tt m i * gg (aa m i) ‖y - RR i‖ ^ 2 * (gradSq u y / 2) + (res m i ‖y - RR i‖ - ZZ i / ‖y - RR i‖) * u y ^ 2
      have:=(h.1 m hm i (mem_range.1 hi)).2.1
      --> this : 0 < tt m i
      have:ZZ i=tt m i*zz m i:=by unfold zz;/-> ⊢ ZZ i = tt m i * (ZZ i / tt m i) -/ field_simp
      simp only [Q,res,this];/-> ⊢ tt m i * (gg (aa m i) ‖y - RR i‖ ^ 2 * (gradSq u y / 2 + (KK m i - 2 * aa m i ^ 2 * ‖y - RR i‖ ^ 2 - zz m i / ‖y - RR i‖) * u y ^ 2)) = … + (tt m i * zz m i * ((1 - gg (aa m i) ‖y - RR i‖ ^ 2) / ‖y - RR i‖) + tt m i * (gg (aa m i) ‖y - RR i‖ ^ 2 * KK m i - gg (aa m i) ‖y - RR i‖ ^ 2 * (2 * aa m i ^ 2 * ‖y - RR i‖ ^ 2)) - tt m i * zz m i / ‖y - RR i‖) * u y ^ 2 -/ ring
    beta_reduce
    rw [sum_congr rfl e,sum_add_distrib,←sum_mul,←sum_mul,sum_sub_distrib,VV]
    --> ⊢ (∑ i ∈ range 7, tt m i * gg (aa m i) ‖y - RR i‖ ^ 2) * (gradSq u y / 2) + (∑ x ∈ range 7, res m x ‖y - RR x‖ - ∑ x ∈ range 7, ZZ x / ‖y - RR x‖) * u y ^ 2 ≤ gradSq u y / 2 + (AA m * FF y - ∑ i ∈ range 7, ZZ i / ‖y - RR i‖) * u y ^ 2 + ee m * u y ^ 2
    linarith [mul_le_mul_of_nonneg_right (good h hm y).1 (show 0 ≤ gradSq u y by unfold gradSq;positivity),mul_le_mul_of_nonneg_right (good h hm y).2 (sq_nonneg (u y))]
  rw [integral_add (by fun_prop) (by fun_prop),integral_add (by fun_prop) (by fun_prop),integral_div,integral_const_mul] at b
  --> b : ∫ (y : Space), ∑ i ∈ range 7, Q i y ≤ ((∫ (a : Space), gradSq u a) / 2 + ∫ (a : Space), VV m a * u a ^ 2) + ee m * ∫ (a : Space), u a ^ 2
  rw [form₁_self (Vw m) hu.trial];/-> ⊢ -ee m * ∫ (y : Space), u y ^ 2 ≤ ((∫ (x : Space), gradSq u x) / 2 + ∫ (x : Space), VV m x * u x ^ 2) + … -/ linarith
end

-- Module G
section
open QM Numerics Finset
lemma pai (x y:Space) (h:x≠y):5.346*(ff ‖x-OO‖*ff ‖y-OO‖) ≤ 1/‖x-y‖:=by
  have t:=norm_sub_le (x-OO) (y-OO)
  --> t : ‖x - OO - (y - OO)‖ ≤ ‖x - OO‖ + ‖y - OO‖
  rw [sub_sub_sub_cancel_right] at t
  --> t : ‖x - y‖ ≤ ‖x - OO‖ + ‖y - OO‖
  unfold ff
  --> ⊢ 5.346 * (1 / (2.673 + max 2.673 ‖x - OO‖) * (1 / (2.673 + max 2.673 ‖y - OO‖))) ≤ 1 / ‖x - y‖
  rw [one_div_mul_one_div,mul_one_div,div_le_div_iff₀ (by positivity) (norm_pos_iff.2 (sub_ne_zero.2 h))]
  --> ⊢ 5.346 * ‖x - y‖ ≤ 1 * ((2.673 + max 2.673 ‖x - OO‖) * (2.673 + max 2.673 ‖y - OO‖))
  linarith [le_max_right 2.673 ‖x-OO‖,le_max_right 2.673 ‖y-OO‖,mul_nonneg (sub_nonneg.2 (le_max_left 2.673 ‖x-OO‖)) (sub_nonneg.2 (le_max_left 2.673 ‖y-OO‖))]
lemma sqs (n) (f:Fin n→ℝ):2*∑i,∑j∈Iio i,f i*f j=(∑i,f i)^2-∑i,f i^2 := …  -- left out, as it's proved elsewhere
lemma many (h:A.Facts) (m) (hm:m<2) (ψ) (s:(molecule 19 10 nuclei).IsState ψ):
  nuclearRepulsion nuclei-19*ee m-2*cost m-AA m*1.437^2/2 ≤ (molecule 19 10 nuclei).energy ψ+(AA m*(1000/5346)-1)*mean (pairSum fun r=>1/r) ψ:=by
  have t:Test ψ:=⟨s.1,s.2.1⟩
  have P (i) (hi:i∈range 7):0<aa m i∧0<zz m i∧0 ≤ ww m i:=by
    obtain ⟨a,t,s,-,Z,-⟩:=h.1 m hm i (mem_range.1 hi)
    --> a : 0 < aa m i;  t : 0 < tt m i;  s : 0 ≤ ss m i;  Z : 0 < ZZ i
    exact ⟨a,div_pos Z t,by unfold ww zz;/-> ⊢ 0 ≤ tt m i * (ss m i * (3 * (ZZ i / tt m i) ^ 5 / (8 * Real.pi))) -/ positivity⟩
  have f:=fun k=>filling_squares (up:=10) k (by norm_num) s.2.2.1 t (Vw m) (fun i hi=>by obtain ⟨a,b,-⟩:=P i hi;unfold gg;fun_prop (disch:=positivity)) (fun i hi=>(P i hi).2.2) (oneb h hm)
  --> f : ∀ (k : ℕ), (↑(spinCount 19 10 k) * -ee m - ∑ a ∈ range 7, ww m a * ∫ (y : Space), (Real.exp (-zz m a * ‖y - RR a‖) * gg (aa m a) ‖y - RR a‖) ^ 2) * ∫ (x : Config 19), ψ x ^ 2 ≤ ∑ i with spin 10 i = k, ((∫ (x : Config 19), gradSqOf i ψ x) / 2 + ∫ (x : Config 19), VV m (x i) * ψ x ^ 2)
  have a:=add_spins (f 0) (f 1)
  have c:_ ≤ cost m:=sum_le_sum fun i hi=>mul_le_mul_of_nonneg_left (nbi (P i hi).1 (P i hi).2.1 (RR i)) (P i hi).2.2
  --> c : ∑ i ∈ range 7, ww m i * ∫ (y : Space), (Real.exp (-zz m i * ‖y - RR i‖) * gg (aa m i) ‖y - RR i‖) ^ 2 ≤ cost m
  rw [s.2.2.2,sum_add_distrib,show spinCount 19 10 0=10 from rfl,show spinCount 19 10 1=9 from rfl] at a
  --> a : (↑10 * -ee m - ∑ a ∈ range 7, ww m a * ∫ (y : Space), (Real.exp (-zz m a * ‖y - RR a‖) * gg (aa m a) ‖y - RR a‖) ^ 2) * 1 + (↑9 * -ee m - ∑ a ∈ range 7, ww m a * ∫ (y : Space), (Real.exp (-zz m a * ‖y - RR a‖) * gg (aa m a) ‖y - RR a‖) ^ 2) * 1 ≤ ∑ x, (∫ (x_1 : Config 19), gradSqOf x ψ x_1) / 2 + ∑ x, ∫ (x_1 : Config 19), VV m (x_1 x) * ψ x_1 ^ 2
  have w:=(regular_molecule 19 10 nuclei).weight
  --> w : Weight (molecule 19 10 nuclei).potential
  have w':Weight (pairSum (N:=19) fun r=>1/r):=by unfold pairSum;/-> ⊢ Weight fun x => ∑ i, ∑ j < i, (fun r => 1 / r) ‖x i - x j‖ -/ fun_prop
  have I (i:Fin 19):Integrable fun x=>VV m (x i)*ψ x^2:=by unfold VV;/-> ⊢ Integrable (fun x => (AA m * FF (x i) - ∑ i_1 ∈ range 7, ZZ i_1 / ‖x i - RR i_1‖) * ψ x ^ 2) volume -/ fun_prop
  have b:∫x,∑i,VV m (x i)*ψ x^2 ≤ ∫x,((molecule 19 10 nuclei).potential x*ψ x^2+(AA m*(1000/5346)-1)*(pairSum (fun r=>1/r) x*ψ x^2)+(AA m*1.437^2/2-nuclearRepulsion nuclei)*ψ x^2):=by
    refine integral_mono_ae (integrable_finsetSum _ fun i _=>I i) (by fun_prop) ?_
    --> ⊢ (fun x => ∑ i, VV m (x i) * ψ x ^ 2) ≤ᵐ[volume] fun x => …
    filter_upwards [ae_distinct] with x hx
    --> x : Fin 19 → Space;  hx : ∀ (i j : Fin 19), i ≠ j → x i ≠ x j  ⊢ ∑ i, VV m (x i) * ψ x ^ 2 ≤ …
    have p:=sum_le_sum (s:=univ) fun i _=>sum_le_sum (s:=Iio i) fun j hj=>pai _ _ (hx i j (mem_Iio.1 hj).ne')
    --> p : ∑ i, ∑ i_1 < i, 5.346 * (ff ‖x i - OO‖ * ff ‖x i_1 - OO‖) ≤ ∑ i, ∑ i_1 < i, 1 / ‖x i - x i_1‖
    simp only [←mul_sum _ _ (5.346:ℝ)] at p
    --> p : 5.346 * ∑ i, ∑ i_1 < i, ff ‖x i - OO‖ * ff ‖x i_1 - OO‖ ≤ ∑ i, ∑ i_1 < i, 1 / ‖x i - x i_1‖
    have q:∑i,FF (x i) ≤ pairSum (fun r=>1/r) x*(1000/5346)+1.437^2/2:=by
      simp only [FF,pairSum,sum_sub_distrib,←mul_sum,←sum_div]
      --> ⊢ 1.437 * ∑ i, ff ‖x i - OO‖ - (∑ i, ff ‖x i - OO‖ ^ 2) / 2 ≤ (∑ x_1, ∑ x_2 < x_1, 1 / ‖x x_1 - x x_2‖) * (1000 / 5346) + 1.437 ^ 2 / 2
      linarith [sqs 19 fun i=>ff ‖x i-OO‖,sq_nonneg (∑i,ff ‖x i-OO‖-1.437)]
    have:=mul_le_mul_of_nonneg_left q (mul_nonneg (Ap m) (sq_nonneg (ψ x)))
    --> this : AA m * ψ x ^ 2 * ∑ i, FF (x i) ≤ AA m * ψ x ^ 2 * (pairSum (fun r => 1 / r) x * (1000 / 5346) + 1.437 ^ 2 / 2)
    simp only [←sum_mul,VV,molecule,coulomb,nuc,sum_sub_distrib,←mul_sum,pairSum] at this ⊢
    --> this : AA m * ψ x ^ 2 * ∑ i, FF (x i) ≤ AA m * ψ x ^ 2 * ((∑ x_1, ∑ x_2 < x_1, 1 / ‖x x_1 - x x_2‖) * (1000 / 5346) + 1.437 ^ 2 / 2)
    --> ⊢ (AA m * ∑ i, FF (x i) - ∑ x_1, ∑ i ∈ range 7, ZZ i / ‖x x_1 - RR i‖) * ψ x ^ 2 ≤ (∑ x_1, ∑ j < x_1, 1 / ‖x x_1 - x j‖ - ∑ x_1, ∑ i ∈ range 7, ZZ i / ‖x x_1 - RR i‖ + nuclearRepulsion nuclei) * ψ x ^ 2 + (AA m * (1000 / 5346) - 1) * ((∑ x_1, ∑ j < x_1, 1 / ‖x x_1 - x j‖) * ψ x ^ 2) + …
    linarith
  rw [integral_finsetSum _ fun i _=>I i,integral_add (by fun_prop) (by fun_prop),integral_add (by fun_prop) (by fun_prop),integral_const_mul,integral_const_mul,s.2.2.2] at b
  --> b : ∑ i, ∫ (a : Fin 19 → Space), VV m (a i) * ψ a ^ 2 ≤ ((∫ (a : Fin 19 → Space), (molecule 19 10 nuclei).potential a * ψ a ^ 2) + (AA m * (1000 / 5346) - 1) * ∫ (a : Fin 19 → Space), pairSum (fun r => 1 / r) a * ψ a ^ 2) + … * 1
  rw [energy_eq w t.trial,mean]
  --> ⊢ … ≤ (∑ i, (∫ (x : Config 19), gradSqOf i ψ x) / (2 * (molecule 19 10 nuclei).mass i) + ∫ (x : Fin 19 → Space), (molecule 19 10 nuclei).potential x * ψ x ^ 2) + (AA m * (1000 / 5346) - 1) * ∫ (x : Fin 19 → Space), pairSum (fun r => 1 / r) x * ψ x ^ 2
  simp only [show ∀i,(molecule 19 10 nuclei).mass i=1 from fun _=>rfl,mul_one]
  --> ⊢ … ≤ (∑ x, (∫ (x_1 : Config 19), gradSqOf x ψ x_1) / 2 + …) + …
  push_cast at a
  --> a : (10 * -ee m - …) * 1 + (9 * -ee m - …) * 1 ≤ …
  linarith
end

-- Module Main
theorem Facts.A (h : _root_.Facts) : A.Facts :=
  ⟨h.1, h.2.1, h.2.2.1, h.2.2.2.1, h.2.2.2.2.1, trivial⟩
section
open QM Numerics
theorem main : Facts → Claim (4.743) ∧ ¬Claim (77.9642) := by
  intro h
  --> h : Facts
  obtain ⟨-,-,-,-,a,b,c⟩:=h.A
  --> a : E1 + E2 / 2 < -83.4543 ∧ cost 0 ≤ 16.53672 ∧ cost 1 ≤ 4.05335
  have u:(molecule 19 10 nuclei).groundEnergy<nuclearRepulsion nuclei-83.4543:=by linarith [upp h.A]
  have q:quantity∈Set.Icc (4.743:ℝ) 77.96415:=by
    apply (regular_molecule 19 10 nuclei).groundValue_mem
    --> ⊢ ∀ᶠ (ψ : Config 19 → ℝ) in nearGround (molecule 19 10 nuclei), mean (pairSum fun r => 1 / r) ψ ∈ Set.Icc 4.743 77.96415
    filter_upwards [nearGround_state u] with ψ ⟨s,e⟩
    --> ψ : Config 19 → ℝ;  s : (molecule 19 10 nuclei).IsState ψ
    --> e : (molecule 19 10 nuclei).energy ψ < nuclearRepulsion nuclei - 83.4543
    have x:=many h.A 0 (by norm_num) ψ s
    --> x : nuclearRepulsion nuclei - 19 * ee 0 - 2 * cost 0 - AA 0 * 1.437 ^ 2 / 2 ≤ (molecule 19 10 nuclei).energy ψ + (AA 0 * (1000 / 5346) - 1) * mean (pairSum fun r => 1 / r) ψ
    have y:=many h.A 1 (by norm_num) ψ s
    --> y : nuclearRepulsion nuclei - 19 * ee 1 - 2 * cost 1 - AA 1 * 1.437 ^ 2 / 2 ≤ (molecule 19 10 nuclei).energy ψ + (AA 1 * (1000 / 5346) - 1) * mean (pairSum fun r => 1 / r) ψ
    norm_num [ee,AA] at x y ⊢
    --> x : nuclearRepulsion nuclei - 25669 / 200 - 2 * cost 0 + mean (pairSum fun r => r⁻¹) ψ ≤ (molecule 19 10 nuclei).energy ψ
    --> y : nuclearRepulsion nuclei ≤ (molecule 19 10 nuclei).energy ψ + 34 / 5 * mean (pairSum fun r => r⁻¹) ψ + 215266823343 / 5000000000 + 2 * cost 1 + 19 / 500
    --> ⊢ 4743 / 1000 ≤ mean (pairSum fun r => r⁻¹) ψ ∧ mean (pairSum fun r => r⁻¹) ψ ≤ 1559283 / 20000
    constructor <;> linarith
  exact ⟨q.1,by unfold Claim;/-> ⊢ ¬77.9642 ≤ quantity -/ linarith [q.2]⟩
end
```
